# Unrestricted Hartree-Fock energy of AlLiH₂: bounds proved in Lean

## Problem

I want rigorous lower and upper bounds on the unrestricted Hartree-Fock energy of the molecule AlLiH₂ (SMILES [Li][AlH2]), in hartree. I mean the global infimum over 9 spin-up and 9 spin-down real orbitals, orthonormal within each spin, with no spatial symmetry imposed. The model is nonrelativistic, with no basis set. The nuclei are fixed points, and the energy includes their repulsion. The Lean file below gives their positions in bohr.

## Result

The exact value is between -796.8783 and 17.4.

## The claim in Lean 4

```lean
import Mathlib

open MeasureTheory

abbrev Space := EuclideanSpace ℝ (Fin 3)

/-- `N` quantum particles: their masses, their potential energy, and a condition on their wave function. -/
structure Particles (N : ℕ) where
  mass : Fin N → ℝ
  potential : (Fin N → Space) → ℝ
  Allowed : ((Fin N → Space) → ℝ) → Prop

def Particles.IsState {N : ℕ} (S : Particles N) (ψ : (Fin N → Space) → ℝ) : Prop :=
  ContDiff ℝ (⊤ : ℕ∞) ψ ∧ HasCompactSupport ψ ∧ S.Allowed ψ ∧ ∫ x, ψ x ^ 2 = 1

noncomputable def kinetic {N : ℕ} (mass : Fin N → ℝ) (ψ : (Fin N → Space) → ℝ)
    (x : Fin N → Space) : ℝ :=
  ∑ i, ∑ k, fderiv ℝ ψ x (Pi.single i (EuclideanSpace.single k 1)) ^ 2 / (2 * mass i)

noncomputable def Particles.energy {N : ℕ} (S : Particles N) (ψ : (Fin N → Space) → ℝ) : ℝ :=
  ∫ x, (kinetic S.mass ψ x + S.potential x * ψ x ^ 2)

noncomputable def Particles.groundEnergy {N : ℕ} (S : Particles N) : ℝ :=
  sInf (S.energy '' {ψ | S.IsState ψ})

/-- The Pauli principle for electrons, of which the first `up` have spin up and the rest spin down. -/
def Pauli {N : ℕ} (up : ℕ) (ψ : (Fin N → Space) → ℝ) : Prop :=
  ∀ i j : Fin N, i ≠ j → (i.val < up ↔ j.val < up) → ∀ x, ψ (x ∘ Equiv.swap i j) = -ψ x

/-- The Coulomb energy of electrons at `x`, among nuclei given as (charge, position). -/
noncomputable def coulomb {N : ℕ} (nuclei : List (ℝ × Space)) (x : Fin N → Space) : ℝ :=
  ∑ i, ((∑ j ∈ Finset.Iio i, 1 / ‖x i - x j‖) - (nuclei.map fun n => n.1 / ‖x i - n.2‖).sum)

/-- The Coulomb repulsion of the nuclei, with each pair counted once. -/
noncomputable def nuclearRepulsion : List (ℝ × Space) → ℝ
  | [] => 0
  | n :: rest => (rest.map fun m => n.1 * m.1 / ‖n.2 - m.2‖).sum + nuclearRepulsion rest

/-- `N` electrons, `up` of them with spin up, among fixed nuclei. -/
noncomputable def molecule (N up : ℕ) (nuclei : List (ℝ × Space)) : Particles N where
  mass _ := 1
  potential x := coulomb nuclei x + nuclearRepulsion nuclei
  Allowed := Pauli up

/-- The same particles, with a further condition on their wave function. -/
def Particles.restrict {N : ℕ} (S : Particles N) (P : ((Fin N → Space) → ℝ) → Prop) : Particles N :=
  { S with Allowed := fun ψ => S.Allowed ψ ∧ P ψ }

/-- The same particles, with `V` added to their potential energy. -/
def Particles.perturb {N : ℕ} (S : Particles N) (V : (Fin N → Space) → ℝ) : Particles N :=
  { S with potential := fun x => S.potential x + V x }

/-- The energy levels, by the min-max principle. They are counted from 0, with multiplicity. -/
noncomputable def Particles.level {N : ℕ} (S : Particles N) (k : ℕ) : ℝ :=
  sInf {E | ∃ ψ : Fin (k + 1) → (Fin N → Space) → ℝ, ∀ c : Fin (k + 1) → ℝ, ∑ a, c a ^ 2 = 1 →
    S.IsState (∑ a, c a • ψ a) ∧ S.energy (∑ a, c a • ψ a) ≤ E}

noncomputable def mean {N : ℕ} (f ψ : (Fin N → Space) → ℝ) : ℝ :=
  ∫ x, f x * ψ x ^ 2

/-- The value of `A` in the ground state, or its least value if there are several: the lower limit of
`A ψ` as the energy of `ψ` tends to the lowest. -/
noncomputable def Particles.groundValue {N : ℕ} (S : Particles N) (A : ((Fin N → Space) → ℝ) → ℝ) : ℝ :=
  sSup {a | ∃ ε > 0, ∀ ψ, S.IsState ψ → S.energy ψ ≤ S.groundEnergy + ε → a ≤ A ψ}

noncomputable def gradientEnergy (φ : Space → ℝ) : ℝ :=
  ∫ r, ∑ k, fderiv ℝ φ r (EuclideanSpace.single k 1) ^ 2 / 2

noncomputable def selfRepulsion (ρ : Space → ℝ) : ℝ :=
  (∫ r, ∫ r', ρ r * ρ r' / ‖r - r'‖) / 2

/-- The classical Coulomb energy of the nuclei and of electrons with the density `ρ`. -/
noncomputable def electrostatic (nuclei : List (ℝ × Space)) (ρ : Space → ℝ) : ℝ :=
  nuclearRepulsion nuclei + selfRepulsion ρ - ∫ r, (nuclei.map fun n => n.1 / ‖r - n.2‖).sum * ρ r

def AreOrbitals {n : ℕ} (φ : Fin n → Space → ℝ) : Prop :=
  (∀ i, ContDiff ℝ (⊤ : ℕ∞) (φ i) ∧ HasCompactSupport (φ i)) ∧
    ∀ i j, ∫ r, φ i r * φ j r = if i = j then 1 else 0

/-- The kinetic and exchange energy of the electrons of one spin. -/
noncomputable def oneSpin {n : ℕ} (φ : Fin n → Space → ℝ) : ℝ :=
  (∑ i, gradientEnergy (φ i)) - ∑ i, ∑ j, selfRepulsion (φ i * φ j)

/-- The energy of the Slater determinant with the spin-up orbitals `α` and the spin-down orbitals `β`. -/
noncomputable def hartreeFock {n m : ℕ} (nuclei : List (ℝ × Space)) (α : Fin n → Space → ℝ)
    (β : Fin m → Space → ℝ) : ℝ :=
  oneSpin α + oneSpin β + electrostatic nuclei fun r => (∑ i, α i r ^ 2) + ∑ i, β i r ^ 2

noncomputable def nuclei : List (ℝ × Space) :=
  [(3, !₂[0, 0, 4.341]), (13, !₂[0, 0, -0.628]), (1, !₂[0, 2.474, -2.432]),
   (1, !₂[0, -2.474, -2.432])]

noncomputable def quantity : ℝ :=
  sInf {E | ∃ (α : Fin 9 → Space → ℝ) (β : Fin 9 → Space → ℝ),
    AreOrbitals α ∧ AreOrbitals β ∧ E = hartreeFock nuclei α β}

def Claim (bound : ℝ) : Prop :=
  bound ≤ quantity
```

## Numerical facts

These assertions were checked in ball arithmetic. The proof assumes them, as the proposition `Facts` about exact real numbers, with their definitions in the namespace `Numerics`. A body of `...` stands for an array in the certificate.

```python
def ff(r:Real)->Real:
    return 1/sqrt(1+69.6519*r**2)
def ww(u:Real,v:Real)->Real:
    return ((1.5*11.4081-11.4081**3/69.6519/4)*10.0348-11.4081**3/69.6519*0.1847/2)*u+11.4081**3/69.6519*0.1847*u**3-0.75*11.4081*v**2
def ll(b:Real,l:Real)->Real:
    return (-b if l<0.0000000123 else (exp(-b*l)-1)/l)-b*exp(-b*l)/2
def en(a:Real,b:Real,c:Real,d:Real)->Real:
    return 3*ll(1.5712,a)+13*ll(1.9487,b)+ll(3.9998,c)+ll(3.9998,d)-(3*exp(-1.5712*a)+13*exp(-1.9487*b)+exp(-3.9998*c)+exp(-3.9998*d))**2/2
def ee(l:Real,a:Real,b:Real)->Real:
    return min(en(max(3.6,a),l,max(2.47,b),max(0,b)),en(max(0,a),l,max(3.6,b),max(3.6,b)))
def cell(l:Real,h:Real)->Real:
    return ee(l,4.969-h,3.06-h)+ww(ff(h),ff(l))+12.2562000
assert all(0<cell(real(i)/200000,(real(i)+1)/200000) for i in range(20000000))
assert 0<ee(100,0,0)+ww(0,ff(100))+12.2562000
```

## Proof

Comments that start with `-->` or `/->` are Lean's own output: what is new in the first goal and its hypotheses before the next tactic, apart from very long entries. In them, … is a subterm that hasn't changed since that goal or hypothesis was last shown.

```lean
noncomputable section
open Real Numerics Filter Topology
set_option maxHeartbeats 1000000
structure CC (u:Space→ℝ):Prop where
 c:Continuous u
 s:HasCompactSupport u
lemma CC.i {u} (h:CC u):Integrable u := h.c.integrable_of_hasCompactSupport h.s
lemma CC.m {u g} (h:CC u) (c:Continuous g):CC fun x=>g x*u x := ⟨c.mul h.c,h.s.mul_left⟩
lemma CC.q {u} (h:CC u):CC fun x=>u x^2 := by simpa only [sq] using h.m h.c
lemma CC.a {u v} (h:CC u) (g:CC v):CC fun x=>u x+v x := ⟨h.c.add g.c,h.s.add g.s⟩
lemma cs {n} {u:Fin n→Space→ℝ} (h:∀i,CC (u i)):CC fun x=>∑i,u i x := by
 have:=Finset.sum_induction (s:=.univ) u CC (fun _ _ a b=>a.a b) ⟨continuous_const,.zero⟩ (fun i _=>h i)
 --> this : CC (∑ x, u x)
 simpa only [Finset.sum_fn] using this
abbrev Orb:=Fin 9→Space→ℝ
lemma oc {u:Orb} (h:AreOrbitals u) (i):CC (u i):=⟨(h.1 i).1.continuous,(h.1 i).2⟩
def rho (u:Orb) (x:Space):=∑i,u i x^2
lemma rc {u:Orb} (h:AreOrbitals u):CC (rho u):=cs fun i=>(oc h i).q
lemma ri {u:Orb} (h:AreOrbitals u) {g:Space→ℝ} (c:Continuous g):∫x,g x*rho u x=∑i,∫x,g x*u i x^2 := by
 simp only [rho,Finset.mul_sum]
 --> ⊢ ∫ (x : Space), ∑ i, g x * u i x ^ 2 = ∑ i, ∫ (x : Space), g x * u i x ^ 2
 exact integral_finset_sum _ fun i _=>((oc h i).q.m c).i
lemma kerr:∃h:Space→ℝ,Integrable h ∧ ∀x,‖x‖⁻¹ ≤ h x+1 := by
 refine ⟨(Metric.ball 0 1).indicator fun x=>‖x‖⁻¹,?_,fun x=>?_⟩
 · rw [integrable_indicator_iff measurableSet_ball]
   apply integrableOn_ball_of_norm_le_rpow (C:=1) (α:=1) (by simp) (by simp)
   · simp [rpow_neg_one]
   · exact Measurable.aestronglyMeasurable (by fun_prop)
 · by_cases h:‖x‖<1
   · simp [h]
   · simpa [h] using inv_le_one_of_one_le₀ (not_lt.1 h)
lemma CC.v {u} (h:CC u) (R:Space):Integrable fun x=>‖x-R‖⁻¹*u x := by
 obtain ⟨k,a,b⟩:=kerr
 obtain ⟨C,c⟩:=h.s.exists_bound_of_continuous h.c
 have:=h.c
 refine (((a.comp_sub_right R).mul_bdd h.i.norm.1 (c:=C) (.of_forall (by simpa using c))).add h.i.norm).mono' (Measurable.aestronglyMeasurable (by fun_prop)) (.of_forall fun x=>?_)
 simp
 nlinarith [b (x-R),abs_nonneg (u x)]
def HI (f:Space×Space→ℝ) (a:ℝ):=Integrable f (volume.prod volume) ∧ ∫p,f p ∂(volume.prod volume)=a
lemma HI.a {f g a b} (h:HI f a) (k:HI g b):HI (fun p=>f p+g p) (a+b):=⟨h.1.add k.1,by rw [integral_add h.1 k.1,h.2,k.2]⟩
lemma HI.s {f g a b} (h:HI f a) (k:HI g b):HI (fun p=>f p-g p) (a-b):=⟨h.1.sub k.1,by rw [integral_sub h.1 k.1,h.2,k.2]⟩
lemma hs {n} {f:Fin n→_} {a:Fin n→ℝ} (h:∀i,HI (f i) (a i)):HI (fun p=>∑i,f i p) (∑i,a i):=
 ⟨integrable_finset_sum _ fun i _=>(h i).1,by rw [integral_finset_sum _ fun i _=>(h i).1];/-> ⊢ ∑ i, ∫ (a : Space × Space), f i a ∂volume.prod volume = ∑ i, a i -/ simp only [(h _).2]⟩
lemma h1 (u) (h:CC u):HI (fun p=>u p.1*u p.2*‖p.1-p.2‖⁻¹) (2*selfRepulsion u) := by
 have I:Integrable (fun p:Space×Space=>u p.1*u p.2*‖p.1-p.2‖⁻¹) (volume.prod volume) := by
  obtain ⟨k,a,b⟩:=kerr
  --> k : Space → ℝ;  a : Integrable k volume;  b : ∀ (x : Space), ‖x‖⁻¹ ≤ k x + 1
  obtain ⟨C,c⟩:=h.s.exists_bound_of_continuous h.c
  --> C : ℝ;  c : ∀ (x : Space), ‖u x‖ ≤ C
  have:=h.c
  --> this : Continuous u
  refine (((h.i.norm.convolution_integrand (ContinuousLinearMap.mul ℝ ℝ) a).mul_bdd (g:=fun p=>|u p.1|) (c:=C) (Continuous.aestronglyMeasurable (by fun_prop)) (.of_forall fun p=>by simpa using c p.1)).add (h.i.norm.mul_prod h.i.norm)).mono' (Measurable.aestronglyMeasurable (by fun_prop)) (.of_forall fun p=>?_)
  --> p : Space × Space
  --> ⊢ ‖u p.1 * u p.2 * ‖p.1 - p.2‖⁻¹‖ ≤ ((fun x => ((ContinuousLinearMap.mul ℝ ℝ) ‖u x.2‖) (k (x.1 - x.2)) * |u x.1|) + fun z => ‖u z.1‖ * ‖u z.2‖) p
  simp
  --> ⊢ |u p.1| * |u p.2| * ‖p.1 - p.2‖⁻¹ ≤ |u p.2| * k (p.1 - p.2) * |u p.1| + |u p.1| * |u p.2|
  nlinarith [mul_le_mul_of_nonneg_left (b (p.1-p.2)) (by positivity:0 ≤ |u p.1| * |u p.2|)]
 refine ⟨I,?_⟩
 --> ⊢ ∫ (p : Space × Space), (fun p => u p.1 * u p.2 * ‖p.1 - p.2‖⁻¹) p ∂volume.prod volume = 2 * selfRepulsion u
 rw [integral_prod _ I];simp only [selfRepulsion,div_eq_mul_inv];/-> ⊢ ∫ (x : Space) (y : Space), u x * u y * ‖x - y‖⁻¹ = 2 * ((∫ (r : Space) (r' : Space), u r * u r' * ‖r - r'‖⁻¹) * 2⁻¹) -/ ring
def pd (u v:Orb) (J:(Space→ℝ)→ℝ):=J (fun x=>rho u x+rho v x)-(∑i,∑j,J (u i*u j))-∑i,∑j,J (v i*v j)
lemma pp (u v x y):0 ≤ pd u v fun w=>w x*w y := by
 have a (u:Orb):∑i,∑j,(u i*u j) x*(u i*u j) y ≤ rho u x*rho u y := by
  refine le_trans (le_of_eq ?_) (Finset.sum_mul_sq_le_sq_mul_sq _ (u · x) (u · y))
  --> ⊢ ∑ i, ∑ j, (u i * u j) x * (u i * u j) y = (∑ i, u i x * u i y) ^ 2
  rw [sq,Finset.sum_mul_sum];congr! 2;simp;/-> x✝¹ : Fin 9;  a✝¹ : x✝¹ ∈ Finset.univ;  x✝ : Fin 9;  a✝ : x✝ ∈ Finset.univ  ⊢ u x✝¹ x * u x✝ x * (u x✝¹ y * u x✝ y) = u x✝¹ x * u x✝¹ y * (u x✝ x * u x✝ y) -/ ring
 have:0 ≤ rho u x*rho v y+rho v x*rho u y:=by unfold rho;/-> ⊢ 0 ≤ (∑ i, u i x ^ 2) * ∑ i, v i y ^ 2 + (∑ i, v i x ^ 2) * ∑ i, u i y ^ 2 -/ positivity
 unfold pd;/-> ⊢ 0 ≤ ((fun w => w x * w y) fun x => rho u x + rho v x) - ∑ i, ∑ j, (fun w => w x * w y) (u i * u j) - ∑ i, ∑ j, (fun w => w x * w y) (v i * v j) -/ linarith [a u,a v]
lemma hp {u v:Orb} (a:AreOrbitals u) (b:AreOrbitals v) {K:Space×Space→ℝ} {J:(Space→ℝ)→ℝ} (h:∀w,CC w→HI (fun p=>w p.1*w p.2*K p) (J w)):HI (fun p=>pd u v (fun w=>w p.1*w p.2)*K p) (pd u v J) := by
 simp only [pd,sub_mul,Finset.sum_mul]
 --> ⊢ HI (fun p => (rho u p.1 + rho v p.1) * (rho u p.2 + rho v p.2) * K p - ∑ x, ∑ i, (u x * u i) p.1 * (u x * u i) p.2 * K p - ∑ x, ∑ i, (v x * v i) p.1 * (v x * v i) p.2 * K p) ((J fun x => rho u x + rho v x) - ∑ i, ∑ j, J (u i * u j) - ∑ i, ∑ j, J (v i * v j))
 exact ((h _ ((rc a).a (rc b))).s (hs fun i=>hs fun j=>h _ ((oc a j).m (oc a i).c))).s (hs fun i=>hs fun j=>h _ ((oc b j).m (oc b i).c))
lemma bes {u:Orb} (h:AreOrbitals u) {g:Space→ℝ} (c:Continuous g):∑i,∑j,(∫x,g x*(u i*u j) x)^2 ≤ ∫x,g x^2*rho u x := by
 rw [ri h (by fun_prop)]
 --> ⊢ ∑ i, ∑ j, (∫ (x : Space), g x * (u i * u j) x) ^ 2 ≤ ∑ i, ∫ (x : Space), g x ^ 2 * u i x ^ 2
 refine Finset.sum_le_sum fun i _=>?_
 --> i : Fin 9;  x✝ : i ∈ Finset.univ
 --> ⊢ ∑ j, (∫ (x : Space), g x * (u i * u j) x) ^ 2 ≤ ∫ (x : Space), g x ^ 2 * u i x ^ 2
 have M {w} (a:CC w):MemLp w 2 volume:=a.c.memLp_of_hasCompactSupport a.s
 have I {v w} (a:CC v) (b:CC w):inner ℝ ((M a).toLp v) ((M b).toLp w)=∫x,w x*v x := by
  rw [L2.inner_def];apply integral_congr_ae
  --> ⊢ (fun a_1 => inner ℝ (↑↑(MemLp.toLp v ⋯) a_1) (↑↑(MemLp.toLp w ⋯) a_1)) =ᵐ[volume] fun a => w a * v a
  filter_upwards [(M a).coeFn_toLp,(M b).coeFn_toLp] with x p q
  --> x : Space;  p : ↑↑(MemLp.toLp v ⋯) x = v x;  q : ↑↑(MemLp.toLp w ⋯) x = w x
  --> ⊢ inner ℝ (↑↑(MemLp.toLp v ⋯) x) (↑↑(MemLp.toLp w ⋯) x) = w x * v x
  simp [p,q]
 have O:Orthonormal ℝ fun j=>(M (oc h j)).toLp (u j) := by
  rw [orthonormal_iff_ite];intro i j;rw [I (oc h i) (oc h j),h.2];/-> x✝ : i✝ ∈ Finset.univ;  j : Fin 9  ⊢ (if j = i then 1 else 0) = if i = j then 1 else 0 -/ simp [eq_comm]
 have d:=(oc h i).m c
 --> d : CC fun x => g x * u i x
 have:=O.sum_inner_products_le (s:=.univ) ((M d).toLp _)
 --> this : ∑ i_1, ‖inner ℝ (MemLp.toLp (u i_1) ⋯) (MemLp.toLp (fun x => g x * u i x) ⋯)‖ ^ 2 ≤ ‖MemLp.toLp (fun x => g x * u i x) ⋯‖ ^ 2
 rw [←real_inner_self_eq_norm_sq,I d d] at this
 --> this : … ≤ ∫ (x : Space), g x * u i x * (g x * u i x)
 simp only [I (oc h _) d,norm_eq_abs,sq_abs] at this
 --> this : ∑ x, (∫ (x_1 : Space), g x_1 * u i x_1 * u x x_1) ^ 2 ≤ ∫ (x : Space), g x * u i x * (g x * u i x)
 simpa only [Pi.mul_apply,sq,mul_assoc,mul_left_comm] using this
lemma rep {u v:Orb} (a:AreOrbitals u) (b:AreOrbitals v) (g:Fin 5→Space→ℝ) (c:∀i,Continuous (g i)) (w t:Fin 5→ℝ) (w0:∀i,0 ≤ w i) (k:∀x y,x≠y→∑i,w i*g i x*g i y ≤ ‖x-y‖⁻¹):
 (∫x,(∑i,w i*(2*t i*g i x-g i x^2))*(rho u x+rho v x))-∑i,w i*t i^2 ≤ pd u v fun f=>2*selfRepulsion f := by
 have A:=hp a b h1
 --> A : HI (fun p => (pd u v fun w => w p.1 * w p.2) * ‖p.1 - p.2‖⁻¹) (pd u v fun w => 2 * selfRepulsion w)
 have B:=hs fun i=>hp a b (K:=fun p=>w i*g i p.1*g i p.2) (J:=fun f=>w i*(∫x,g i x*f x)^2) (fun f h=>by
  --> i : Fin 5;  f : Space → ℝ;  h : CC f
  --> ⊢ HI (fun p => f p.1 * f p.2 * (w i * g i p.1 * g i p.2)) (w i * (∫ (x : Space), g i x * f x) ^ 2)
  have e (p:Space×Space):f p.1*f p.2*(w i*g i p.1*g i p.2)=w i*((g i p.1*f p.1)*(g i p.2*f p.2)):=by ring
  simp only [e]
  --> ⊢ HI (fun p => w i * (g i p.1 * f p.1 * (g i p.2 * f p.2))) (w i * (∫ (x : Space), g i x * f x) ^ 2)
  exact ⟨((h.m (c i)).i.mul_prod (h.m (c i)).i).const_mul _,by rw [integral_const_mul,sq,←integral_prod_mul]⟩)
 --> B : HI (fun p => ∑ i, (pd u v fun w => w p.1 * w p.2) * (w i * g i p.1 * g i p.2)) (∑ i, pd u v fun f => w i * (∫ (x : Space), g i x * f x) ^ 2)
 have C:=integral_mono_ae B.1 A.1 (by
  --> ⊢ (fun p => ∑ i, (pd u v fun w => w p.1 * w p.2) * (w i * g i p.1 * g i p.2)) ≤ᵐ[volume.prod volume] fun p => (pd u v fun w => w p.1 * w p.2) * ‖p.1 - p.2‖⁻¹
  have:∀ᵐp:Space×Space ∂volume.prod volume,p.1≠p.2:=(Measure.ae_prod_iff_ae_ae (isClosed_eq continuous_fst continuous_snd).measurableSet.compl).2 (.of_forall fun x=>(Measure.ae_ne volume x).mono fun _ h=>h.symm)
  filter_upwards [this] with p h
  --> p : Space × Space;  h : p.1 ≠ p.2
  --> ⊢ ∑ i, (pd u v fun w => w p.1 * w p.2) * (w i * g i p.1 * g i p.2) ≤ (pd u v fun w => w p.1 * w p.2) * ‖p.1 - p.2‖⁻¹
  rw [←Finset.mul_sum];/-> ⊢ (pd u v fun w => w p.1 * w p.2) * ∑ i, w i * g i p.1 * g i p.2 ≤ … -/ exact mul_le_mul_of_nonneg_left (k _ _ h) (pp ..))
 --> C : ∫ (x : Space × Space), ∑ i, (pd u v fun w => w x.1 * w x.2) * (w i * g i x.1 * g i x.2) ∂volume.prod volume ≤ ∫ (x : Space × Space), (pd u v fun w => w x.1 * w x.2) * ‖x.1 - x.2‖⁻¹ ∂volume.prod volume
 rw [A.2,B.2] at C
 --> C : (∑ i, pd u v fun f => w i * (∫ (x : Space), g i x * f x) ^ 2) ≤ pd u v fun w => 2 * selfRepulsion w
 refine le_trans ?_ C
 --> ⊢ … ≤ ∑ i, pd u v fun f => w i * (∫ (x : Space), g i x * f x) ^ 2
 have r:=(rc a).a (rc b)
 --> r : CC fun x => rho u x + rho v x
 simp only [Finset.sum_mul]
 --> ⊢ (∫ (x : Space), ∑ i, w i * (2 * t i * g i x - g i x ^ 2) * (rho u x + rho v x)) - ∑ i, w i * t i ^ 2 ≤ …
 rw [integral_finset_sum _ fun i _=>(r.m (by fun_prop)).i,←Finset.sum_sub_distrib]
 --> ⊢ ∑ x, ((∫ (a : Space), w x * (2 * t x * g x a - g x a ^ 2) * (rho u a + rho v a)) - w x * t x ^ 2) ≤ …
 refine Finset.sum_le_sum fun i _=>?_
 --> i : Fin 5;  x✝ : i ∈ Finset.univ
 --> ⊢ (∫ (a : Space), w i * (2 * t i * g i a - g i a ^ 2) * (rho u a + rho v a)) - w i * t i ^ 2 ≤ …
 have e (x):w i*(2*t i*g i x-g i x^2)*(rho u x+rho v x)=w i*(2*t i*(g i x*(rho u x+rho v x))-(g i x^2*rho u x+g i x^2*rho v x)):=by ring
 have d:Continuous fun x=>g i x^2:=by fun_prop
 simp only [e,pd,←Finset.mul_sum]
 --> ⊢ (∫ (a : Space), w i * (2 * t i * (g i a * (rho u a + rho v a)) - (g i a ^ 2 * rho u a + g i a ^ 2 * rho v a))) - w i * t i ^ 2 ≤ w i * (∫ (x : Space), g i x * (rho u x + rho v x)) ^ 2 - w i * ∑ i_1, ∑ i_2, (∫ (x : Space), g i x * (u i_1 * u i_2) x) ^ 2 - w i * ∑ i_1, ∑ i_2, (∫ (x : Space), g i x * (v i_1 * v i_2) x) ^ 2
 rw [integral_const_mul,integral_sub ((r.m (c i)).i.const_mul _) (((rc a).m d).a ((rc b).m d)).i,integral_const_mul,integral_add ((rc a).m d).i ((rc b).m d).i]
 --> ⊢ w i * ((2 * t i * ∫ (a : Space), g i a * (rho u a + rho v a)) - ((∫ (a : Space), g i a ^ 2 * rho u a) + ∫ (a : Space), g i a ^ 2 * rho v a)) - w i * t i ^ 2 ≤ …
 simp only [←mul_sub]
 --> ⊢ w i * (… - … - t i ^ 2) ≤ w i * ((∫ (a : Space), g i a * (rho u a + rho v a)) ^ 2 - … - …)
 apply mul_le_mul_of_nonneg_left _ (w0 i)
 --> ⊢ … - t i ^ 2 ≤ … - …
 linarith [bes a (c i),bes b (c i),sq_nonneg (t i-∫x,g i x*(rho u x+rho v x))]
def D (k:Fin 3) (u:Space→ℝ) (x):=fderiv ℝ u x (EuclideanSpace.single k 1)
lemma dc {u} (h:ContDiff ℝ 1 u) (k):Continuous (D k u):=(h.continuous_fderiv (by simp)).clm_apply continuous_const
lemma har {u V:Space→ℝ} (h:CC u) (d:ContDiff ℝ 1 u) (F:Fin 3→Space→ℝ) (f:∀k,ContDiff ℝ 1 (F k)) (c:Continuous V) (l:∀x,V x ≤ ∑k,(D k (F k) x-F k x^2)/2):∫x,V x*u x^2 ≤ gradientEnergy u := by
 have U (k):CC (D k u):=⟨dc d k,h.s.fderiv_apply ℝ _⟩
 have du:=d.differentiable (by simp)
 --> du : Differentiable ℝ u
 have e (k x):D k (fun x=>u x^2) x=2*u x*D k u x:=by
  unfold D;rw [((du x).hasFDerivAt.pow 2).fderiv];/-> ⊢ ((2 • u x ^ (2 - 1)) • fderiv ℝ u x) (EuclideanSpace.single k 1) = 2 * u x * (fderiv ℝ u x) (EuclideanSpace.single k 1) -/ simp
 have A (k):CC fun x=>F k x*D k (fun x=>u x^2) x:=CC.m ⟨dc (d.pow 2) k,h.q.s.fderiv_apply ℝ _⟩ (f k).continuous
 have B (k):=h.q.m (dc (f k) k)
 --> B : ∀ (k : Fin 3), CC fun x => D k (F k) x * u x ^ 2
 have Z (k):∫x,F k x*D k (fun x=>u x^2) x= -∫x,D k (F k) x*u x^2:=
  integral_mul_fderiv_eq_neg_fderiv_mul_of_integrable (B k).i (A k).i (h.q.m (f k).continuous).i (fun x _=>(f k).differentiable (by simp) x) (fun x _=>(du x).pow 2)
 have T:Integrable fun x=>∑k,D k u x^2/2:=integrable_finset_sum _ fun k _=>(U k).q.i.div_const 2
 have S:=(cs fun k=>(A k).a (B k)).i
 --> S : Integrable (fun x => ∑ i, (F i x * D i (fun x => u x ^ 2) x + D i (F i) x * u x ^ 2)) volume
 have:=integral_mono (h.q.m c).i (T.add (S.div_const 2)) (fun x=>by
  --> x : Space
  --> ⊢ V x * u x ^ 2 ≤ ((fun x => ∑ k, D k u x ^ 2 / 2) + fun x => (∑ i, (F i x * D i (fun x => u x ^ 2) x + D i (F i) x * u x ^ 2)) / 2) x
  refine (mul_le_mul_of_nonneg_right (l x) (sq_nonneg _)).trans ?_
  --> ⊢ (∑ k, (D k (F k) x - F k x ^ 2) / 2) * u x ^ 2 ≤ …
  simp only [Pi.add_apply,Finset.sum_mul,Finset.sum_div,←Finset.sum_add_distrib,e]
  --> ⊢ ∑ i, (D i (F i) x - F i x ^ 2) / 2 * u x ^ 2 ≤ ∑ x_1, (D x_1 u x ^ 2 / 2 + (F x_1 x * (2 * u x * D x_1 u x) + D x_1 (F x_1) x * u x ^ 2) / 2)
  exact Finset.sum_le_sum fun k _=>by linarith [sq_nonneg (D k u x+F k x*u x)])
 --> this : ∫ (x : Space), V x * u x ^ 2 ≤ ∫ (x : Space), ((fun x => ∑ k, D k u x ^ 2 / 2) + fun x => (∑ i, (F i x * D i (fun x => u x ^ 2) x + D i (F i) x * u x ^ 2)) / 2) x
 rw [integral_add' T (S.div_const 2),integral_div,integral_finset_sum _ fun k _=>((A k).a (B k)).i] at this
 --> this : ∫ (x : Space), V x * u x ^ 2 ≤ (∫ (a : Space), ∑ k, D k u a ^ 2 / 2) + (∑ i, ∫ (a : Space), F i a * D i (fun x => u x ^ 2) a + D i (F i) a * u a ^ 2) / 2
 simp only [fun k=>integral_add (A k).i (B k).i,Z,neg_add_cancel,Finset.sum_const_zero,zero_div,add_zero] at this
 --> this : ∫ (x : Space), V x * u x ^ 2 ≤ ∫ (a : Space), ∑ k, D k u a ^ 2 / 2
 exact this
lemma ns (x:Space):‖x‖^2=x 0^2+x 1^2+x 2^2:=by simp [EuclideanSpace.norm_sq_eq,Fin.sum_univ_three]
def ss (e:ℝ) (R x:Space):=√(‖x-R‖^2+exp e)
lemma sp (e R x):0<ss e R x:=by unfold ss;positivity
lemma sg (e R x):‖x-R‖ ≤ ss e R x:=le_sqrt_of_sq_le (by linarith [exp_pos e])
@[fun_prop] lemma sc (e R):ContDiff ℝ 1 (ss e R):=(((contDiff_id.sub contDiff_const).norm_sq ℝ).add contDiff_const).sqrt fun x=>by positivity
def fi (e b:ℝ) (R:Space) (k:Fin 3) (x:Space):=exp (-b*ss e R x)/ss e R x*(x k-R k)
@[fun_prop] lemma fc (e b R k):ContDiff ℝ 1 (fi e b R k):=
 (ContDiff.div (by fun_prop) (sc e R) fun x=>(sp e R x).ne').mul (by fun_prop)
lemma lm {b l s:ℝ} (hb:0 ≤ b) (h:l ≤ s) (p:0<s):ll b l ≤ (exp (-b*s)-1)/s-b*exp (-b*s)/2 := by
 unfold ll
 --> ⊢ (if l < 123e-10 then -b else (rexp (-b * l) - 1) / l) - b * rexp (-b * l) / 2 ≤ …
 apply sub_le_sub
 --> ⊢ (if l < 123e-10 then -b else (rexp (-b * l) - 1) / l) ≤ (rexp (-b * s) - 1) / s
 · split_ifs with q
   --> q : l < 123e-10  ⊢ -b ≤ (rexp (-b * s) - 1) / s
   · rw [le_div_iff₀ p];/-> ⊢ -b * s ≤ rexp (-b * s) - 1 -/ linarith [add_one_le_exp (-b*s)]
   --> q : ¬l < 123e-10  ⊢ (rexp (-b * l) - 1) / l ≤ (rexp (-b * s) - 1) / s
   · have l0:0<l:=by norm_num at q;/-> q : 123 / 10000000000 ≤ l -/ linarith
     have t (y):exp (-b*l)*(y+b*l+1) ≤ exp y:=
      (mul_le_mul_of_nonneg_left (add_one_le_exp _) (exp_pos _).le).trans (by rw [←exp_add];apply exp_le_exp.2;/-> y : ℝ  ⊢ -b * l + (y + b * l) ≤ y -/ linarith)
     have z:=t 0
     --> z : rexp (-b * l) * (0 + b * l + 1) ≤ rexp 0
     rw [exp_zero] at z
     --> z : rexp (-b * l) * (0 + b * l + 1) ≤ 1
     rw [div_le_div_iff₀ l0 p]
     --> ⊢ (rexp (-b * l) - 1) * s ≤ (rexp (-b * s) - 1) * l
     nlinarith [mul_le_mul_of_nonneg_left (t (-b*s)) l0.le,mul_le_mul_of_nonneg_left z (sub_nonneg.2 h)]
 --> ⊢ b * rexp (-b * s) / 2 ≤ b * rexp (-b * l) / 2
 · have:exp (-b*s) ≤ exp (-b*l):=exp_le_exp.2 (by nlinarith)
   nlinarith
lemma dv (e b l R x) (hb:0 ≤ b) (h:l ≤ ‖x-R‖):ll b l+(ss e R x)⁻¹ ≤ (∑k,D k (fi e b R k) x)/2 := by
 have p:=sp e R x
 --> p : 0 < ss e R x
 have a:=(((hasFDerivAt_id (𝕜:=ℝ) x).sub_const R).norm_sq.add_const (exp e)).sqrt (by positivity)
 --> a : HasFDerivAt (fun y => √(‖id y - R‖ ^ 2 + rexp e)) ((1 / (2 * √(‖id x - R‖ ^ 2 + rexp e))) • 2 • (innerSL ℝ) (id x - R) ∘SL ContinuousLinearMap.id ℝ Space) x
 have c:=((((hasDerivAt_id (ss e R x)).const_mul (-b)).exp).div (hasDerivAt_id _) p.ne').comp_hasFDerivAt x a
 --> c : HasFDerivAt (((fun x => rexp (-b * id x)) / id) ∘ ss e R) (((rexp (-b * id (ss e R x)) * (-b * 1) * id (ss e R x) - rexp (-b * id (ss e R x)) * 1) / id (ss e R x) ^ 2) • (1 / (2 * √(‖id x - R‖ ^ 2 + rexp e))) • 2 • (innerSL ℝ) (id x - R) ∘SL ContinuousLinearMap.id ℝ Space) x
 have d (k):D k (fi e b R k) x=exp (-b*ss e R x)*(1/ss e R x-(b+1/ss e R x)*((x-R) k^2/ss e R x^2)):=by
  have z:HasFDerivAt (fi e b R k) _ x:=c.mul ((EuclideanSpace.proj (𝕜:=ℝ) k).hasFDerivAt.sub_const (R k))
  --> z : HasFDerivAt (fi e b R k) ((((fun x => rexp (-b * id x)) / id) ∘ ss e R) x • EuclideanSpace.proj k + (x.ofLp k - R.ofLp k) • ((rexp (-b * id (ss e R x)) * (-b * 1) * id (ss e R x) - rexp (-b * id (ss e R x)) * 1) / id (ss e R x) ^ 2) • (1 / (2 * √(‖id x - R‖ ^ 2 + rexp e))) • 2 • (innerSL ℝ) (id x - R) ∘SL ContinuousLinearMap.id ℝ Space) x
  have y:√(‖x-R‖^2+exp e)=ss e R x:=rfl
  rw [D,z.fderiv];simp [y,EuclideanSpace.inner_single_right];field_simp;/-> ⊢ ss e R x ^ 2 + (x.ofLp k - R.ofLp k) ^ 2 * (-(b * ss e R x) - 1) = ss e R x ^ 2 - (x.ofLp k - R.ofLp k) ^ 2 * (b * ss e R x + 1) -/ ring
 have L:=lm hb (h.trans (sg e R x)) p
 --> L : ll b l ≤ (rexp (-b * ss e R x) - 1) / ss e R x - b * rexp (-b * ss e R x) / 2
 have q:‖x-R‖^2/ss e R x^2 ≤ 1:=by rw [div_le_one (by positivity)];gcongr;/-> ⊢ ‖x - R‖ ≤ ss e R x -/ exact sg ..
 have:=mul_le_mul_of_nonneg_left q (by positivity:0 ≤ exp (-b*ss e R x)*(b+1/ss e R x))
 --> this : rexp (-b * ss e R x) * (b + 1 / ss e R x) * (‖x - R‖ ^ 2 / ss e R x ^ 2) ≤ rexp (-b * ss e R x) * (b + 1 / ss e R x) * 1
 rw [ns] at this
 --> this : … * (((x - R).ofLp 0 ^ 2 + (x - R).ofLp 1 ^ 2 + (x - R).ofLp 2 ^ 2) / ss e R x ^ 2) ≤ …
 simp only [d,Fin.sum_univ_three]
 --> ⊢ ll b l + (ss e R x)⁻¹ ≤ (rexp (-b * ss e R x) * (1 / ss e R x - (b + 1 / ss e R x) * ((x - R).ofLp 0 ^ 2 / ss e R x ^ 2)) + rexp (-b * ss e R x) * (1 / ss e R x - (b + 1 / ss e R x) * ((x - R).ofLp 1 ^ 2 / ss e R x ^ 2)) + rexp (-b * ss e R x) * (1 / ss e R x - (b + 1 / ss e R x) * ((x - R).ofLp 2 ^ 2 / ss e R x ^ 2))) / 2
 linear_combination L+this/2
def R:Fin 4→Space:=![!₂[0,0,4.341],!₂[0,0,-0.628],!₂[0,2.474,-2.432],!₂[0,-2.474,-2.432]]
def Z:Fin 4→ℝ:=![3,13,1,1]
def bb:Fin 4→ℝ:=![1.5712,1.9487,3.9998,3.9998]
def f (x:Space):=ff ‖x-R 1‖
@[fun_prop] lemma cf:Continuous f:=by
 unfold f ff;/-> ⊢ Continuous fun x => 1 / √(1 + 69.6519 * ‖x - R 1‖ ^ 2) -/ exact Continuous.div (by fun_prop) (by fun_prop) fun x=>by positivity
def W (x):=ww (f x) (f x)
@[fun_prop] lemma cw:Continuous W:=by unfold W ww;/-> ⊢ Continuous fun x => ((1.5 * 11.4081 - 11.4081 ^ 3 / 69.6519 / 4) * 10.0348 - 11.4081 ^ 3 / 69.6519 * 0.1847 / 2) * f x + 11.4081 ^ 3 / 69.6519 * 0.1847 * f x ^ 3 - 0.75 * 11.4081 * f x ^ 2 -/ fun_prop
lemma grid (H:Facts) (x):∃l:Fin 4→ℝ,(∀i,l i ≤ ‖x-R i‖) ∧ 0 ≤ en (l 0) (l 1) (l 2) (l 3)+W x+12.2562000 := by
 have t (i j) (d:ℝ) (h:d^2 ≤ ‖R i-R j‖^2):d ≤ ‖x-R i‖+‖x-R j‖:=
  (le_of_sq_le_sq h (norm_nonneg _) |> fun z=>le_trans (by first|exact z|exact (le_abs_self _).trans z) (by simpa only [dist_eq_norm] using dist_triangle_left (R i) (R j) x : ‖R i-R j‖ ≤ ‖x-R i‖+‖x-R j‖))
 have:=t 0 1 4.969 (by simp only [ns];simp [R];/-> ⊢ 4.969 ^ 2 ≤ (4.341 + 0.628) ^ 2 -/ norm_num)
 --> this : 4.969 ≤ ‖x - R 0‖ + ‖x - R 1‖
 have:=t 0 2 7.2107 (by simp only [ns];simp [R];/-> ⊢ 7.2107 ^ 2 ≤ 2.474 ^ 2 + (4.341 + 2.432) ^ 2 -/ norm_num)
 --> this : 7.2107 ≤ ‖x - R 0‖ + ‖x - R 2‖
 have:=t 1 2 3.0618 (by simp only [ns];simp [R];/-> ⊢ 3.0618 ^ 2 ≤ 2.474 ^ 2 + (-0.628 + 2.432) ^ 2 -/ norm_num)
 --> this : 3.0618 ≤ ‖x - R 1‖ + ‖x - R 2‖
 have:=t 0 3 7.2107 (by simp only [ns];simp [R];norm_num)
 --> this : 7.2107 ≤ ‖x - R 0‖ + ‖x - R 3‖
 have:=t 1 3 3.0618 (by simp only [ns];simp [R];norm_num)
 --> this : 3.0618 ≤ ‖x - R 1‖ + ‖x - R 3‖
 have:=t 2 3 4.948 (by simp only [ns];simp [R];/-> ⊢ 4.948 ^ 2 ≤ (2.474 + 2.474) ^ 2 -/ norm_num)
 --> this : 4.948 ≤ ‖x - R 2‖ + ‖x - R 3‖
 have n (i):=norm_nonneg (x-R i)
 --> n : ∀ (i : Fin 4), 0 ≤ ‖x - R i‖
 have m {a b:ℝ} (h:0 ≤ a) (k:a ≤ b):ff b ≤ ff a:=by unfold ff;/-> ⊢ 1 / √(1 + 69.6519 * b ^ 2) ≤ 1 / √(1 + 69.6519 * a ^ 2) -/ gcongr
 have f0 (a):0 ≤ ff a:=by unfold ff;/-> ⊢ 0 ≤ 1 / √(1 + 69.6519 * a ^ 2) -/ positivity
 have w {a b} (h:0 ≤ a) (k:a ≤ f x) (l:f x ≤ b):ww a b ≤ W x:=by
  have:=pow_le_pow_left₀ h k 3
  --> this : a ^ 3 ≤ f x ^ 3
  have:=pow_le_pow_left₀ (h.trans k) l 2
  --> this : f x ^ 2 ≤ b ^ 2
  unfold W ww;norm_num;/-> ⊢ 5998981822969924657 / 51594000000000000 * a + 101564770041136501 / 25797000000000000 * a ^ 3 ≤ 5998981822969924657 / 51594000000000000 * f x + 101564770041136501 / 25797000000000000 * f x ^ 3 - 342243 / 40000 * f x ^ 2 + 342243 / 40000 * b ^ 2 -/ linarith
 obtain ⟨l,a,b,p,q,r,s,h⟩:∃l a b,l ≤ ‖x-R 1‖∧a ≤ ‖x-R 0‖∧b ≤ ‖x-R 2‖∧b ≤ ‖x-R 3‖∧ -W x-12.2562000 ≤ ee l a b:=by
  by_cases c:‖x-R 1‖<100
  --> c : ‖x - R 1‖ < 100
  · have n1:=n 1
    --> n1 : 0 ≤ ‖x - R 1‖
    have a:=Nat.floor_le (by positivity:0 ≤ ‖x-R 1‖*200000)
    --> a : ↑⌊‖x - R 1‖ * 200000⌋₊ ≤ ‖x - R 1‖ * 200000
    have b:=Nat.lt_floor_add_one (‖x-R 1‖*200000)
    --> b : ‖x - R 1‖ * 200000 < ↑⌊‖x - R 1‖ * 200000⌋₊ + 1
    generalize ⌊‖x-R 1‖*200000⌋₊=i at a b
    --> i : ℕ;  a : ↑i ≤ ‖x - R 1‖ * 200000;  b : ‖x - R 1‖ * 200000 < ↑i + 1
    have j:i<20000000:=by exact_mod_cast (by linarith:(i:ℝ)<20000000)
    have h:=H.1 i (by simpa using j)
    --> h : 0 < cell (↑i / 200000) ((↑i + 1) / 200000)
    have:=w (f0 ((i+1)/200000)) (m n1 (by linarith)) (m (a:=i/200000) (by positivity) (by linarith))
    --> this : ww (ff ((↑i + 1) / 200000)) (ff (↑i / 200000)) ≤ W x
    refine ⟨i/200000,4.969-(i+1)/200000,3.06-(i+1)/200000,by linarith,by linarith,by linarith,by linarith,?_⟩
    --> ⊢ -W x - 12.2562000 ≤ ee (↑i / 200000) (4.969 - (↑i + 1) / 200000) (3.06 - (↑i + 1) / 200000)
    norm_num [cell] at h ⊢;/-> h : 0 < ee (↑i / 200000) (4969 / 1000 - (↑i + 1) / 200000) (153 / 50 - (↑i + 1) / 200000) + ww (ff ((↑i + 1) / 200000)) (ff (↑i / 200000)) + 61281 / 5000  ⊢ -W x ≤ ee (↑i / 200000) (4969 / 1000 - (↑i + 1) / 200000) (153 / 50 - (↑i + 1) / 200000) + 61281 / 5000 -/ linarith
  --> c : ¬‖x - R 1‖ < 100
  · have:=w le_rfl (f0 _) (m (by norm_num) (not_lt.1 c))
    --> this : ww 0 (ff 100) ≤ W x
    refine ⟨100,0,0,by linarith,n _,n _,n _,?_⟩
    --> ⊢ -W x - 12.2562000 ≤ ee 100 0 0
    have h:0<ee 100 0 0+ww 0 (ff 100)+12.2562000:=H.2.1
    linarith
 simp only [ee,le_min_iff] at h
 --> h : -W x - 12.2562000 ≤ en (max 3.6 a) l (max 2.47 b) (max 0 b) ∧ -W x - 12.2562000 ≤ en (max 0 a) l (max 3.6 b) (max 3.6 b)
 have K (a b c d:ℝ) (h:a ≤ ‖x-R 0‖∧b ≤ ‖x-R 1‖∧c ≤ ‖x-R 2‖∧d ≤ ‖x-R 3‖) (e:-W x-12.2562000 ≤ en a b c d):∃l:Fin 4→ℝ,(∀i,l i ≤ ‖x-R i‖) ∧ 0 ≤ en (l 0) (l 1) (l 2) (l 3)+W x+12.2562000:=
  ⟨![a,b,c,d],by intro i;fin_cases i <;> simp [h],by simp;/-> q : a✝ ≤ ‖x - R 0‖;  r : b✝ ≤ ‖x - R 2‖;  s : b✝ ≤ ‖x - R 3‖;  h✝ : -W x - 12.2562000 ≤ en (max 3.6 a✝) l (max 2.47 b✝) (max 0 b✝) ∧ -W x - 12.2562000 ≤ en (max 0 a✝) l (max 3.6 b✝) (max 3.6 b✝);  c d : ℝ;  h : a ≤ ‖x - R 0‖ ∧ b ≤ ‖x - R 1‖ ∧ c ≤ ‖x - R 2‖ ∧ d ≤ ‖x - R 3‖;  e : -W x - 12.2562000 ≤ en a b c d  ⊢ 0 ≤ en a b c d + W x + 12.2562000 -/ linarith⟩
 have sy (a b c d):en a b c d=en a b d c:=by unfold en;/-> ⊢ 3 * ll 1.5712 a + 13 * ll 1.9487 b + ll 3.9998 c + ll 3.9998 d - (3 * rexp (-1.5712 * a) + 13 * rexp (-1.9487 * b) + rexp (-3.9998 * c) + rexp (-3.9998 * d)) ^ 2 / 2 = 3 * ll 1.5712 a + 13 * ll 1.9487 b + ll 3.9998 d + ll 3.9998 c - (3 * rexp (-1.5712 * a) + 13 * rexp (-1.9487 * b) + rexp (-3.9998 * d) + rexp (-3.9998 * c)) ^ 2 / 2 -/ ring
 rcases le_total ‖x-R 0‖ 3.6 with c|c
 --> c : ‖x - R 0‖ ≤ 3.6
 on_goal 1=>refine K _ _ _ _ ?_ h.2
 on_goal 2=>rcases le_total 2.47 ‖x-R 2‖ with d|d
 on_goal 2=>refine K _ _ _ _ ?_ h.1
 on_goal 3=>refine K _ _ _ _ ?_ (h.1.trans (sy ..).le)
 --> ⊢ max 0 a ≤ ‖x - R 0‖ ∧ l ≤ ‖x - R 1‖ ∧ max 3.6 b ≤ ‖x - R 2‖ ∧ max 3.6 b ≤ ‖x - R 3‖
 all_goals refine ⟨?_,p,?_,?_⟩ <;> apply max_le <;> linarith [n 0,n 2,n 3]
lemma one (H:Facts) {u} (h:CC u) (d:ContDiff ℝ 1 u):(∑i,Z i*∫x,‖x-R i‖⁻¹*u x^2)-(∫x,W x*u x^2)-12.2562000*(∫x,u x^2) ≤ gradientEnergy u := by
 have c (e i):Continuous fun x=>(ss e (R i) x)⁻¹:=(sc _ _).continuous.inv₀ fun x=>(sp ..).ne'
 have T (i):Tendsto (fun e=>∫x,(ss e (R i) x)⁻¹*u x^2) atBot (𝓝 (∫x,‖x-R i‖⁻¹*u x^2)):=by
  have a:∀ᵐx:Space,0<‖x-R i‖:=(Measure.ae_ne volume (R i)).mono fun x h=>by simpa [sub_eq_zero] using h
  refine tendsto_integral_filter_of_dominated_convergence _ (.of_forall fun e=>(h.q.m (c e i)).i.1) (.of_forall fun e=>a.mono fun x p=>?_) (h.q.v (R i)) (a.mono fun x p=>?_)
  --> e : ℝ;  x : Space;  p : 0 < ‖x - R i‖  ⊢ ‖(ss e (R i) x)⁻¹ * u x ^ 2‖ ≤ ‖x - R i‖⁻¹ * u x ^ 2
  · have:=sp e (R i) x
    --> this : 0 < ss e (R i) x
    rw [norm_of_nonneg (by positivity)];gcongr;/-> ⊢ ‖x - R i‖ ≤ ss e (R i) x -/ exact sg ..
  --> x : Space;  p : 0 < ‖x - R i‖
  --> ⊢ Tendsto (fun n => (ss n (R i) x)⁻¹ * u x ^ 2) atBot (𝓝 (‖x - R i‖⁻¹ * u x ^ 2))
  · refine (Tendsto.inv₀ ?_ p.ne').mul_const _
    --> ⊢ Tendsto (fun n => ss n (R i) x) atBot (𝓝 ‖x - R i‖)
    have w:=(tendsto_exp_atBot.const_add (‖x-R i‖^2)).sqrt;rw [add_zero,sqrt_sq (norm_nonneg _)] at w;/-> w : Tendsto (fun x_1 => √(‖x - R i‖ ^ 2 + rexp x_1)) atBot (𝓝 ‖x - R i‖) -/ exact w
 refine le_of_tendsto' (((tendsto_finset_sum _ fun i _=>(T i).const_mul (Z i)).sub_const _).sub_const _) fun e=>?_
 --> e : ℝ
 --> ⊢ ((∑ c, Z c * ∫ (x : Space), (ss e (R c) x)⁻¹ * u x ^ 2) - ∫ (x : Space), W x * u x ^ 2) - 12.2562000 * ∫ (x : Space), u x ^ 2 ≤ gradientEnergy u
 refine le_trans (le_of_eq ?_) (har (V:=fun x=>(∑i,Z i*(ss e (R i) x)⁻¹)-(W x+12.2562000)) h d (fun k x=>∑i,Z i*fi e (bb i) (R i) k x) (by intro k;fun_prop) ((continuous_finset_sum _ fun i _=>continuous_const.mul (c e i)).sub (by fun_prop)) fun x=>?_)
 --> ⊢ … = ∫ (x : Space), (∑ i, Z i * (ss e (R i) x)⁻¹ - (W x + 12.2562000)) * u x ^ 2
 · have I (i):=(h.q.m (c e i)).m (continuous_const (y:=Z i))
   --> I : ∀ (i : Fin 4), CC fun x => Z i * ((ss e (R i) x)⁻¹ * u x ^ 2)
   simp only [sub_mul,add_mul,Finset.sum_mul,mul_assoc]
   --> ⊢ … = ∫ (x : Space), ∑ x_1, Z x_1 * ((ss e (R x_1) x)⁻¹ * u x ^ 2) - (W x * u x ^ 2 + 12.2562000 * u x ^ 2)
   rw [integral_sub (cs I).i ((h.q.m cw).a (h.q.m continuous_const)).i,integral_add (h.q.m cw).i (h.q.i.const_mul _),integral_finset_sum _ fun i _=>(I i).i]
   --> ⊢ … = (∑ i, ∫ (a : Space), Z i * ((ss e (R i) a)⁻¹ * u a ^ 2)) - ((∫ (a : Space), W a * u a ^ 2) + ∫ (a : Space), 12.2562000 * u a ^ 2)
   simp only [integral_const_mul,sub_sub]
 --> x : Space
 --> ⊢ ∑ i, Z i * (ss e (R i) x)⁻¹ - (W x + 12.2562000) ≤ ∑ k, (D k (fun x => ∑ i, Z i * fi e (bb i) (R i) k x) x - (∑ i, Z i * fi e (bb i) (R i) k x) ^ 2) / 2
 obtain ⟨l,p,q⟩:=grid H x
 --> l : Fin 4 → ℝ;  p : ∀ (i : Fin 4), l i ≤ ‖x - R i‖
 --> q : 0 ≤ en (l 0) (l 1) (l 2) (l 3) + W x + 12.2562000
 have b (i):0 ≤ bb i:=by fin_cases i <;> norm_num [bb]
 have z (i):0 ≤ Z i:=by fin_cases i <;> norm_num [Z]
 have E (k):D k (fun x=>∑i,Z i*fi e (bb i) (R i) k x) x=∑i,Z i*D k (fi e (bb i) (R i) k) x:=by
  rw [D,(HasFDerivAt.fun_sum fun i _=>((fc e (bb i) (R i) k).differentiable (by simp) x).hasFDerivAt.const_mul (Z i)).fderiv];/-> ⊢ (∑ i, Z i • fderiv ℝ (fi e (bb i) (R i) k) x) (EuclideanSpace.single k 1) = … -/ simp [D]
 have A:=Finset.sum_le_sum (s:=.univ) fun i _=>mul_le_mul_of_nonneg_left (dv e _ _ _ x (b i) (p i)) (z i)
 --> A : ∑ i, Z i * (ll (bb i) (l i) + (ss e (R i) x)⁻¹) ≤ ∑ i, Z i * ((∑ k, D k (fi e (bb i) (R i) k) x) / 2)
 have B:‖∑i,Z i • (exp (-bb i*ss e (R i) x)/ss e (R i) x) • (x-R i)‖ ≤ ∑i,Z i*exp (-bb i*l i):=by
  refine norm_sum_le_of_le _ fun i _=>?_
  --> i : Fin 4;  x✝ : i ∈ Finset.univ
  --> ⊢ ‖Z i • (rexp (-bb i * ss e (R i) x) / ss e (R i) x) • (x - R i)‖ ≤ Z i * rexp (-bb i * l i)
  have s:=sp e (R i) x
  --> s : 0 < ss e (R i) x
  have g:=sg e (R i) x
  --> g : ‖x - R i‖ ≤ ss e (R i) x
  rw [norm_smul_of_nonneg (z i),norm_smul_of_nonneg (by positivity)]
  --> ⊢ Z i * (rexp (-bb i * ss e (R i) x) / ss e (R i) x * ‖x - R i‖) ≤ Z i * rexp (-bb i * l i)
  apply mul_le_mul_of_nonneg_left _ (z i)
  --> ⊢ rexp (-bb i * ss e (R i) x) / ss e (R i) x * ‖x - R i‖ ≤ rexp (-bb i * l i)
  rw [div_mul_eq_mul_div,div_le_iff₀ s]
  --> ⊢ rexp (-bb i * ss e (R i) x) * ‖x - R i‖ ≤ rexp (-bb i * l i) * ss e (R i) x
  exact mul_le_mul (exp_le_exp.2 (by nlinarith [b i,p i])) g (norm_nonneg _) (exp_pos _).le
 have C:∑k,(∑i,Z i*fi e (bb i) (R i) k x)^2 ≤ (∑i,Z i*exp (-bb i*l i))^2:=by
  simpa [ns,fi,Fin.sum_univ_three] using pow_le_pow_left₀ (norm_nonneg _) B 2
 have G:en (l 0) (l 1) (l 2) (l 3)=(∑i,Z i*ll (bb i) (l i))-(∑i,Z i*exp (-bb i*l i))^2/2:=by simp [en,Fin.sum_univ_four,Z,bb]
 simp only [E]
 --> ⊢ … ≤ ∑ x_1, (∑ i, Z i * D x_1 (fi e (bb i) (R i) x_1) x - (∑ i, Z i * fi e (bb i) (R i) x_1 x) ^ 2) / 2
 simp only [Fin.sum_univ_three,Fin.sum_univ_four] at A C G ⊢
 --> G : en (l 0) (l 1) (l 2) (l 3) = Z 0 * ll (bb 0) (l 0) + Z 1 * ll (bb 1) (l 1) + Z 2 * ll (bb 2) (l 2) + Z 3 * ll (bb 3) (l 3) - (Z 0 * rexp (-bb 0 * l 0) + Z 1 * rexp (-bb 1 * l 1) + Z 2 * rexp (-bb 2 * l 2) + Z 3 * rexp (-bb 3 * l 3)) ^ 2 / 2
 --> ⊢ (long)
 linarith
lemma spin (H:Facts) {u:Orb} (h:AreOrbitals u):(∑i,Z i*∫x,‖x-R i‖⁻¹*rho u x)-(∫x,W x*rho u x)-9*12.2562000 ≤ ∑i,gradientEnergy (u i) := by
 refine le_trans (le_of_eq ?_) (Finset.sum_le_sum fun i _=>one H (oc h i) ((h.1 i).1.of_le (by simp)))
 --> ⊢ … = ∑ i, (((∑ i_1, Z i_1 * ∫ (x : Space), ‖x - R i_1‖⁻¹ * u i x ^ 2) - ∫ (x : Space), W x * u i x ^ 2) - 12.2562000 * ∫ (x : Space), u i x ^ 2)
 have n (i):∫x,u i x^2=1:=by simp [sq,h.2]
 rw [ri h cw]
 --> ⊢ (… - ∑ i, ∫ (x : Space), W x * u i x ^ 2) - 9 * 12.2562000 = …
 simp only [n,Finset.sum_sub_distrib,rho,Finset.mul_sum,fun j=>integral_finset_sum Finset.univ fun i _=>(oc h i).q.v (R j)]
 --> ⊢ ((∑ x, ∑ i, Z x * ∫ (a : Space), ‖a - R x‖⁻¹ * u i a ^ 2) - ∑ i, ∫ (x : Space), W x * u i x ^ 2) - 9 * 12.2562000 = ((∑ x, ∑ i, Z i * ∫ (x_1 : Space), ‖x_1 - R i‖⁻¹ * u x x_1 ^ 2) - ∑ i, ∫ (x : Space), W x * u i x ^ 2) - ∑ x, 12.2562000 * 1
 rw [Finset.sum_comm];/-> ⊢ ((∑ y, ∑ x, Z x * ∫ (a : Space), ‖a - R x‖⁻¹ * u y a ^ 2) - ∑ i, ∫ (x : Space), W x * u i x ^ 2) - 9 * 12.2562000 = … -/ simp
def gg:Fin 5→Space→ℝ:=![f,fun x=>f x^3-f x/2,fun x=>(x-R 1) 0*f x^3,fun x=>(x-R 1) 1*f x^3,fun x=>(x-R 1) 2*f x^3]
def wt:Fin 5→ℝ:=![1.5*11.4081-11.4081^3/69.6519/4,11.4081^3/69.6519,11.4081^3,11.4081^3,11.4081^3]
lemma kk (x y) (h:x≠y):∑i,wt i*gg i x*gg i y ≤ ‖x-y‖⁻¹ := by
 have p:0<‖x-y‖:=by simpa [sub_eq_zero] using h
 have a (x):f x^2*(1+69.6519*‖x-R 1‖^2)=1:=by
  unfold f ff;rw [div_pow,sq_sqrt (by positivity)];/-> ⊢ 1 ^ 2 / (1 + 69.6519 * ‖x - R 1‖ ^ 2) * (1 + 69.6519 * ‖x - R 1‖ ^ 2) = 1 -/ field_simp
 have e:∑i,wt i*gg i x*gg i y=1.5*11.4081*f x*f y-(11.4081*f x*f y)^3*‖x-y‖^2/2:=by
  simp only [ns,PiLp.sub_apply] at a
  --> a : ∀ (x : Space), f x ^ 2 * (1 + 69.6519 * ((x.ofLp 0 - (R 1).ofLp 0) ^ 2 + (x.ofLp 1 - (R 1).ofLp 1) ^ 2 + (x.ofLp 2 - (R 1).ofLp 2) ^ 2)) = 1
  simp [Fin.sum_univ_five,wt,gg,ns]
  linear_combination (11.4081^3/69.6519/2*f x*f y^3)*a x+(11.4081^3/69.6519/2*f y*f x^3)*a y
 have t:0 ≤ 11.4081*f x*f y*‖x-y‖+2:=by unfold f ff;/-> ⊢ 0 ≤ 11.4081 * (1 / √(1 + 69.6519 * ‖x - R 1‖ ^ 2)) * (1 / √(1 + 69.6519 * ‖y - R 1‖ ^ 2)) * ‖x - y‖ + 2 -/ positivity
 rw [e,←one_div,le_div_iff₀ p]
 --> ⊢ (1.5 * 11.4081 * f x * f y - (11.4081 * f x * f y) ^ 3 * ‖x - y‖ ^ 2 / 2) * ‖x - y‖ ≤ 1
 linarith [mul_nonneg t (sq_nonneg (11.4081*f x*f y*‖x-y‖-1))]
lemma nr:17.37 ≤ nuclearRepulsion nuclei ∧ nuclearRepulsion nuclei ≤ 17.39 := by
 have t (i j) (a:ℝ) (h:0<a ∧ a^2 ≤ ‖R i-R j‖^2 ∧ ‖R i-R j‖^2 ≤ (a+0.0001)^2):(a+0.0001)⁻¹ ≤ ‖R i-R j‖⁻¹ ∧ ‖R i-R j‖⁻¹ ≤ a⁻¹:=by
  obtain ⟨p,q,r⟩:=h
  --> p : 0 < a;  q : a ^ 2 ≤ ‖R i - R j‖ ^ 2;  r : ‖R i - R j‖ ^ 2 ≤ (a + 1e-4) ^ 2
  have:a ≤ ‖R i-R j‖:=by nlinarith [norm_nonneg (R i-R j)]
  exact ⟨inv_anti₀ (by linarith) (by nlinarith),inv_anti₀ p this⟩
 obtain ⟨_,_⟩:=t 0 1 4.969 (by simp only [ns];simp [R];/-> ⊢ 0 < 4.969 ∧ 4.969 ^ 2 ≤ (4.341 + 0.628) ^ 2 ∧ (4.341 + 0.628) ^ 2 ≤ (4.969 + 1e-4) ^ 2 -/ norm_num)
 --> left✝ : (4.969 + 1e-4)⁻¹ ≤ ‖R 0 - R 1‖⁻¹;  right✝ : ‖R 0 - R 1‖⁻¹ ≤ 4.969⁻¹
 obtain ⟨_,_⟩:=t 0 2 7.2107 (by simp only [ns];simp [R];/-> ⊢ 0 < 7.2107 ∧ 7.2107 ^ 2 ≤ 2.474 ^ 2 + (4.341 + 2.432) ^ 2 ∧ 2.474 ^ 2 + (4.341 + 2.432) ^ 2 ≤ (7.2107 + 1e-4) ^ 2 -/ norm_num)
 --> left✝ : (7.2107 + 1e-4)⁻¹ ≤ ‖R 0 - R 2‖⁻¹;  right✝ : ‖R 0 - R 2‖⁻¹ ≤ 7.2107⁻¹
 obtain ⟨_,_⟩:=t 1 2 3.0618 (by simp only [ns];simp [R];/-> ⊢ 0 < 3.0618 ∧ 3.0618 ^ 2 ≤ 2.474 ^ 2 + (-0.628 + 2.432) ^ 2 ∧ 2.474 ^ 2 + (-0.628 + 2.432) ^ 2 ≤ (3.0618 + 1e-4) ^ 2 -/ norm_num)
 --> left✝ : (3.0618 + 1e-4)⁻¹ ≤ ‖R 1 - R 2‖⁻¹;  right✝ : ‖R 1 - R 2‖⁻¹ ≤ 3.0618⁻¹
 obtain ⟨_,_⟩:=t 0 3 7.2107 (by simp only [ns];simp [R];norm_num)
 --> left✝ : (7.2107 + 1e-4)⁻¹ ≤ ‖R 0 - R 3‖⁻¹;  right✝ : ‖R 0 - R 3‖⁻¹ ≤ 7.2107⁻¹
 obtain ⟨_,_⟩:=t 1 3 3.0618 (by simp only [ns];simp [R];norm_num)
 --> left✝ : (3.0618 + 1e-4)⁻¹ ≤ ‖R 1 - R 3‖⁻¹;  right✝ : ‖R 1 - R 3‖⁻¹ ≤ 3.0618⁻¹
 obtain ⟨_,_⟩:=t 2 3 4.948 (by simp only [ns];simp [R];/-> ⊢ 0 < 4.948 ∧ 4.948 ^ 2 ≤ (2.474 + 2.474) ^ 2 ∧ (2.474 + 2.474) ^ 2 ≤ (4.948 + 1e-4) ^ 2 -/ norm_num)
 --> left✝ : (4.948 + 1e-4)⁻¹ ≤ ‖R 2 - R 3‖⁻¹;  right✝ : ‖R 2 - R 3‖⁻¹ ≤ 4.948⁻¹
 have:nuclearRepulsion nuclei=39*‖R 0-R 1‖⁻¹+3*‖R 0-R 2‖⁻¹+3*‖R 0-R 3‖⁻¹+13*‖R 1-R 2‖⁻¹+13*‖R 1-R 3‖⁻¹+‖R 2-R 3‖⁻¹:=by
  simp [nuclearRepulsion,nuclei,R];ring
 constructor <;> linarith
lemma low (H:Facts) {u v:Orb} (a:AreOrbitals u) (b:AreOrbitals v):-796.8783 ≤ hartreeFock nuclei u v := by
 have r:=rep a b gg (by intro i;fin_cases i <;> simp [gg] <;> fun_prop) wt ![10.0348,0.1847,0,0,0] (by intro i;fin_cases i <;> norm_num [wt]) kk
 --> r : (∫ (x : Space), (∑ i, wt i * (2 * ![10.0348, 0.1847, 0, 0, 0] i * gg i x - gg i x ^ 2)) * (rho u x + rho v x)) - ∑ i, wt i * ![10.0348, 0.1847, 0, 0, 0] i ^ 2 ≤ pd u v fun f => 2 * selfRepulsion f
 have e (x):∑i,wt i*(2*![10.0348,0.1847,0,0,0] i*gg i x-gg i x^2)=2*W x:=by
  have a:f x^2*(1+69.6519*‖x-R 1‖^2)=1:=by
   unfold f ff;rw [div_pow,sq_sqrt (by positivity)];field_simp
  simp only [ns,PiLp.sub_apply] at a
  --> a : f x ^ 2 * (1 + 69.6519 * ((x.ofLp 0 - (R 1).ofLp 0) ^ 2 + (x.ofLp 1 - (R 1).ofLp 1) ^ 2 + (x.ofLp 2 - (R 1).ofLp 2) ^ 2)) = 1
  simp [Fin.sum_univ_five,wt,gg,W,ww]
  linear_combination (-11.4081^3/69.6519*f x^4)*a
 simp only [e] at r
 --> r : (∫ (x : Space), 2 * W x * (rho u x + rho v x)) - … ≤ pd u v fun f => 2 * selfRepulsion f
 simp only [mul_assoc,integral_const_mul] at r
 --> r : (2 * ∫ (a : Space), W a * (rho u a + rho v a)) - … ≤ pd u v fun f => 2 * selfRepulsion f
 simp only [mul_add,integral_add ((rc a).m cw).i ((rc b).m cw).i,pd,←Finset.mul_sum] at r
 --> r : ((2 * ∫ (a : Space), W a * rho u a) + 2 * ∫ (a : Space), W a * rho v a) - … ≤ (2 * selfRepulsion fun x => rho u x + rho v x) - 2 * ∑ i, ∑ i_1, selfRepulsion (u i * u i_1) - 2 * ∑ i, ∑ i_1, selfRepulsion (v i * v i_1)
 simp [Fin.sum_univ_five,wt] at r
 --> r : (2 * ∫ (a : Space), W a * rho u a) + 2 * ∫ (a : Space), W a * rho v a ≤ … + ((1.5 * 11.4081 - 11.4081 ^ 3 / 69.6519 / 4) * 10.0348 ^ 2 + 11.4081 ^ 3 / 69.6519 * 0.1847 ^ 2)
 have V:∫x,(nuclei.map fun n=>n.1/‖x-n.2‖).sum*(rho u x+rho v x)=∫x,∑i,Z i*(‖x-R i‖⁻¹*(rho u x+rho v x)):=by
  congr 1;ext x;simp [nuclei,Fin.sum_univ_four,Z,R];/-> x : Space  ⊢ (3 / ‖x - !₂[0, 0, 4.341]‖ + (13 / ‖x - !₂[0, 0, -0.628]‖ + (‖x - !₂[0, 2.474, -2.432]‖⁻¹ + ‖x - !₂[0, -2.474, -2.432]‖⁻¹))) * (rho u x + rho v x) = 3 * (‖x - !₂[0, 0, 4.341]‖⁻¹ * (rho u x + rho v x)) + 13 * (‖x - !₂[0, 0, -0.628]‖⁻¹ * (rho u x + rho v x)) + ‖x - !₂[0, 2.474, -2.432]‖⁻¹ * (rho u x + rho v x) + ‖x - !₂[0, -2.474, -2.432]‖⁻¹ * (rho u x + rho v x) -/ ring
 rw [integral_finset_sum _ fun i _=>(((rc a).a (rc b)).v _).const_mul _] at V
 --> V : … = ∑ i, ∫ (a : Space), Z i * (‖a - R i‖⁻¹ * (rho u a + rho v a))
 simp only [integral_const_mul] at V
 --> V : … = ∑ x, Z x * ∫ (a : Space), ‖a - R x‖⁻¹ * (rho u a + rho v a)
 conv_rhs at V=>simp only [mul_add,fun y=>integral_add ((rc a).v y) ((rc b).v y),Finset.sum_add_distrib]
 --> V : … = (∑ x, Z x * ∫ (a : Space), ‖a - R x‖⁻¹ * rho u a) + ∑ x, Z x * ∫ (a : Space), ‖a - R x‖⁻¹ * rho v a
 have A:=spin H a
 --> A : ((∑ i, Z i * ∫ (x : Space), ‖x - R i‖⁻¹ * rho u x) - ∫ (x : Space), W x * rho u x) - 9 * 12.2562000 ≤ ∑ i, gradientEnergy (u i)
 have B:=spin H b
 --> B : ((∑ i, Z i * ∫ (x : Space), ‖x - R i‖⁻¹ * rho v x) - ∫ (x : Space), W x * rho v x) - 9 * 12.2562000 ≤ ∑ i, gradientEnergy (v i)
 simp only [hartreeFock,oneSpin,electrostatic,rho] at r V A B ⊢
 --> r : (2 * ∫ (a : Space), W a * ∑ i, u i a ^ 2) + 2 * ∫ (a : Space), W a * ∑ i, v i a ^ 2 ≤ (2 * selfRepulsion fun x => ∑ i, u i x ^ 2 + ∑ i, v i x ^ 2) - … - … + …
 --> V : ∫ (x : Space), … * (∑ i, u i x ^ 2 + ∑ i, v i x ^ 2) = (∑ x, Z x * ∫ (a : Space), ‖a - R x‖⁻¹ * ∑ i, u i a ^ 2) + ∑ x, Z x * ∫ (a : Space), ‖a - R x‖⁻¹ * ∑ i, v i a ^ 2
 --> A : ((∑ i, Z i * ∫ (x : Space), ‖x - R i‖⁻¹ * ∑ i, u i x ^ 2) - ∫ (x : Space), W x * ∑ i, u i x ^ 2) - 9 * 12.2562000 ≤ ∑ i, gradientEnergy (u i)
 --> B : ((∑ i, Z i * ∫ (x : Space), ‖x - R i‖⁻¹ * ∑ i, v i x ^ 2) - ∫ (x : Space), W x * ∑ i, v i x ^ 2) - 9 * 12.2562000 ≤ ∑ i, gradientEnergy (v i)
 --> ⊢ -796.8783 ≤ ∑ i, gradientEnergy (u i) - ∑ i, ∑ j, selfRepulsion (u i * u j) + (∑ i, gradientEnergy (v i) - ∑ i, ∑ j, selfRepulsion (v i * v j)) + ((nuclearRepulsion nuclei + selfRepulsion fun r => ∑ i, u i r ^ 2 + ∑ i, v i r ^ 2) - ∫ (r : Space), (List.map (fun n => n.1 / ‖r - n.2‖) nuclei).sum * (∑ i, u i r ^ 2 + ∑ i, v i r ^ 2))
 linarith [nr.1]
lemma ex:∃u:Orb,AreOrbitals u := …  -- left out, as it's proved elsewhere
lemma up:∃u:Orb,AreOrbitals u ∧ hartreeFock nuclei u u<17.4 := by
 obtain ⟨u,h⟩:=ex
 --> u : Orb;  h : AreOrbitals u
 let r (x):=rho u x+rho u x
 have T:ContinuousAt (fun t:ℝ=>2*(t^2*∑i,gradientEnergy (u i))+t*selfRepulsion r) 0:=by fun_prop
 obtain ⟨t,p,q⟩:=(T.eventually (gt_mem_nhds (a:=0.01) (by norm_num))).exists_gt
 --> t : ℝ;  p : 0 < t;  q : 2 * (t ^ 2 * ∑ i, gradientEnergy (u i)) + t * selfRepulsion r < 1e-2
 have I (g:Space→ℝ):∫x,t^3*g (t • x)=∫x,g x:=by
  rw [integral_const_mul,Measure.integral_comp_smul_of_nonneg volume g t (hR:=p.le)];/-> ⊢ t ^ 3 * (t ^ Module.finrank ℝ Space)⁻¹ • ∫ (x : Space), g x = ∫ (x : Space), g x -/ simp [p.ne']
 obtain ⟨s,e⟩:∃s:ℝ,t^3=s^2:=⟨_,(sq_sqrt (by positivity)).symm⟩
 let v:Orb:=fun i x=>s*u i (t • x)
 refine ⟨v,⟨fun i=>⟨contDiff_const.mul ((h.1 i).1.comp (by fun_prop)),((h.1 i).2.comp_smul p.ne').mul_left⟩,fun i j=>?_⟩,?_⟩
 --> i j : Fin 9  ⊢ ∫ (r : Space), v i r * v j r = if i = j then 1 else 0
 · rw [←h.2,←I fun x=>u i x*u j x,e];congr 1;ext x;simp only [v];/-> x : Space  ⊢ s * u i (t • x) * (s * u j (t • x)) = s ^ 2 * (u i (t • x) * u j (t • x)) -/ ring
 --> ⊢ hartreeFock nuclei v v < 17.4
 have G (i):gradientEnergy (v i)=t^2*gradientEnergy (u i):=by
  unfold gradientEnergy;symm;rw [←I,←integral_const_mul];congr 1;ext x
  --> x : Space
  --> ⊢ t ^ 2 * (t ^ 3 * ∑ k, (fderiv ℝ (u i) (t • x)) (EuclideanSpace.single k 1) ^ 2 / 2) = ∑ k, (fderiv ℝ (v i) x) (EuclideanSpace.single k 1) ^ 2 / 2
  have d:HasFDerivAt (v i) _ x:=(((h.1 i).1.differentiable (by simp) _).hasFDerivAt.comp x ((hasFDerivAt_id (𝕜:=ℝ) x).const_smul t)).const_mul s
  --> d : HasFDerivAt (v i) (s • fderiv ℝ (u i) ((t • id) x) ∘SL (t • ContinuousLinearMap.id ℝ Space)) x
  rw [d.fderiv,e];simp [Fin.sum_univ_three];ring
 have S:selfRepulsion (fun x=>(∑i,v i x^2)+∑i,v i x^2)=t*selfRepulsion r:=by
  unfold selfRepulsion;symm;rw [←mul_div_assoc,←I,←integral_const_mul];congr 2;ext x
  --> x : Space
  --> ⊢ t * (t ^ 3 * ∫ (r' : Space), r (t • x) * r r' / ‖t • x - r'‖) = ∫ (r' : Space), (fun x => ∑ i, v i x ^ 2 + ∑ i, v i x ^ 2) x * (fun x => ∑ i, v i x ^ 2 + ∑ i, v i x ^ 2) r' / ‖x - r'‖
  rw [←I,←integral_const_mul,←integral_const_mul];congr 1;ext y
  --> y : Space  ⊢ t * (t ^ 3 * (t ^ 3 * (r (t • x) * r (t • y) / ‖t • x - t • y‖))) = … * … y / ‖x - y‖
  simp only [←smul_sub,norm_smul_of_nonneg p.le,v,r,rho,mul_pow,←Finset.mul_sum,e];/-> ⊢ t * (s ^ 2 * (s ^ 2 * ((∑ i, u i (t • x) ^ 2 + ∑ i, u i (t • x) ^ 2) * (∑ i, u i (t • y) ^ 2 + ∑ i, u i (t • y) ^ 2) / (t * ‖x - y‖)))) = (s ^ 2 * ∑ i, u i (t • x) ^ 2 + s ^ 2 * ∑ i, u i (t • x) ^ 2) * (s ^ 2 * ∑ i, u i (t • y) ^ 2 + s ^ 2 * ∑ i, u i (t • y) ^ 2) / ‖x - y‖ -/ field_simp
 have X:0 ≤ ∑i,∑j,selfRepulsion (v i*v j):=by
  have c (i):CC (v i):=CC.m ⟨(oc h i).c.comp (by fun_prop),(h.1 i).2.comp_smul p.ne'⟩ continuous_const
  have k:=(hs fun i=>hs fun j=>h1 (v i*v j) ((c j).m (c i).c)).2
  --> k : ∫ (p : Space × Space), (fun p => ∑ i, ∑ i_1, (v i * v i_1) p.1 * (v i * v i_1) p.2 * ‖p.1 - p.2‖⁻¹) p ∂volume.prod volume = ∑ i, ∑ i_1, 2 * selfRepulsion (v i * v i_1)
  have:0 ≤ ∑i,∑j,2*selfRepulsion (v i*v j):=by
   rw [←k];refine integral_nonneg fun z=>?_
   --> z : Space × Space  ⊢ 0 z ≤ ∑ i, ∑ i_1, (v i * v i_1) z.1 * (v i * v i_1) z.2 * ‖z.1 - z.2‖⁻¹
   simp only [←Finset.sum_mul]
   --> ⊢ 0 z ≤ (∑ i, ∑ i_1, (v i * v i_1) z.1 * (v i * v i_1) z.2) * ‖z.1 - z.2‖⁻¹
   refine mul_nonneg ((mul_self_nonneg (∑i,v i z.1*v i z.2)).trans (le_of_eq ?_)) (by positivity)
   --> ⊢ (∑ i, v i z.1 * v i z.2) * ∑ i, v i z.1 * v i z.2 = ∑ i, ∑ i_1, (v i * v i_1) z.1 * (v i * v i_1) z.2
   rw [Finset.sum_mul_sum];congr! 2;simp;/-> x✝¹ : Fin 9;  a✝¹ : x✝¹ ∈ Finset.univ;  x✝ : Fin 9;  a✝ : x✝ ∈ Finset.univ  ⊢ v x✝¹ z.1 * v x✝¹ z.2 * (v x✝ z.1 * v x✝ z.2) = v x✝¹ z.1 * v x✝ z.1 * (v x✝¹ z.2 * v x✝ z.2) -/ ring
  simp only [←Finset.mul_sum] at this;/-> this : 0 ≤ 2 * ∑ i, ∑ i_1, selfRepulsion (v i * v i_1) -/ linarith
 have V:0 ≤ ∫x,(nuclei.map fun n=>n.1/‖x-n.2‖).sum*((∑i,v i x^2)+∑i,v i x^2):=integral_nonneg fun x=>by
  --> x : Space
  --> ⊢ 0 x ≤ (List.map (fun n => n.1 / ‖x - n.2‖) nuclei).sum * (∑ i, v i x ^ 2 + ∑ i, v i x ^ 2)
  simp only [nuclei,List.map,List.sum_cons,List.sum_nil,Pi.zero_apply];/-> ⊢ 0 ≤ (3 / ‖x - !₂[0, 0, 4.341]‖ + (13 / ‖x - !₂[0, 0, -0.628]‖ + (1 / ‖x - !₂[0, 2.474, -2.432]‖ + (1 / ‖x - !₂[0, -2.474, -2.432]‖ + 0)))) * (∑ i, v i x ^ 2 + ∑ i, v i x ^ 2) -/ positivity
 simp only [hartreeFock,oneSpin,electrostatic,S,G,←Finset.mul_sum]
 --> ⊢ t ^ 2 * ∑ i, gradientEnergy (u i) - ∑ i, ∑ j, selfRepulsion (v i * v j) + (t ^ 2 * ∑ i, gradientEnergy (u i) - ∑ i, ∑ j, selfRepulsion (v i * v j)) + (nuclearRepulsion nuclei + t * selfRepulsion r - ∫ (r : Space), (List.map (fun n => n.1 / ‖r - n.2‖) nuclei).sum * (∑ i, v i r ^ 2 + ∑ i, v i r ^ 2)) < 17.4
 linarith [nr.2]
theorem main : Facts → Claim (-796.8783) ∧ ¬Claim (17.4) := by
 intro H
 --> H : Facts
 obtain ⟨u,a,b⟩:=up
 --> u : Orb;  a : AreOrbitals u;  b : hartreeFock nuclei u u < 17.4
 unfold Claim quantity
 --> ⊢ -796.8783 ≤ sInf {E | ∃ α β, AreOrbitals α ∧ AreOrbitals β ∧ E = hartreeFock nuclei α β} ∧ ¬17.4 ≤ sInf {E | ∃ α β, AreOrbitals α ∧ AreOrbitals β ∧ E = hartreeFock nuclei α β}
 refine ⟨le_csInf ⟨_,u,u,a,a,rfl⟩ ?_,not_le.2 (lt_of_le_of_lt (csInf_le ⟨-796.8783,?_⟩ ⟨u,u,a,a,rfl⟩) b)⟩
 --> ⊢ ∀ b ∈ {E | ∃ α β, AreOrbitals α ∧ AreOrbitals β ∧ E = hartreeFock nuclei α β}, -796.8783 ≤ b
 all_goals rintro _ ⟨u,v,a,b,rfl⟩;exact low H a b
```
